# Ionisation energy of Be₂BH₃: bounds proved in Lean

## Problem

I want rigorous lower and upper bounds on the ionisation energy of the molecule Be₂BH₃ (SMILES [BeH][BH][BeH]), in hartree. That is the ground-state energy with 15 electrons minus that with 16, at the same positions of the nuclei. The Hamiltonian is the nonrelativistic Coulomb one, with fixed point nuclei, and each energy includes their repulsion. The Lean file below gives their positions in bohr. Each energy is the infimum over states of every spin.

## Result

The exact value is between 0 and 12.5843.

## The claim in Lean 4

```lean
import Mathlib

open MeasureTheory

abbrev Space := EuclideanSpace ℝ (Fin 3)

/-- `N` quantum particles: their masses, their potential energy, and a condition on their wave function. -/
structure Particles (N : ℕ) where
  mass : Fin N → ℝ
  potential : (Fin N → Space) → ℝ
  Allowed : ((Fin N → Space) → ℝ) → Prop

def Particles.IsState {N : ℕ} (S : Particles N) (ψ : (Fin N → Space) → ℝ) : Prop :=
  ContDiff ℝ (⊤ : ℕ∞) ψ ∧ HasCompactSupport ψ ∧ S.Allowed ψ ∧ ∫ x, ψ x ^ 2 = 1

noncomputable def kinetic {N : ℕ} (mass : Fin N → ℝ) (ψ : (Fin N → Space) → ℝ)
    (x : Fin N → Space) : ℝ :=
  ∑ i, ∑ k, fderiv ℝ ψ x (Pi.single i (EuclideanSpace.single k 1)) ^ 2 / (2 * mass i)

noncomputable def Particles.energy {N : ℕ} (S : Particles N) (ψ : (Fin N → Space) → ℝ) : ℝ :=
  ∫ x, (kinetic S.mass ψ x + S.potential x * ψ x ^ 2)

noncomputable def Particles.groundEnergy {N : ℕ} (S : Particles N) : ℝ :=
  sInf (S.energy '' {ψ | S.IsState ψ})

/-- The Pauli principle for electrons, of which the first `up` have spin up and the rest spin down. -/
def Pauli {N : ℕ} (up : ℕ) (ψ : (Fin N → Space) → ℝ) : Prop :=
  ∀ i j : Fin N, i ≠ j → (i.val < up ↔ j.val < up) → ∀ x, ψ (x ∘ Equiv.swap i j) = -ψ x

/-- The Coulomb energy of electrons at `x`, among nuclei given as (charge, position). -/
noncomputable def coulomb {N : ℕ} (nuclei : List (ℝ × Space)) (x : Fin N → Space) : ℝ :=
  ∑ i, ((∑ j ∈ Finset.Iio i, 1 / ‖x i - x j‖) - (nuclei.map fun n => n.1 / ‖x i - n.2‖).sum)

/-- The Coulomb repulsion of the nuclei, with each pair counted once. -/
noncomputable def nuclearRepulsion : List (ℝ × Space) → ℝ
  | [] => 0
  | n :: rest => (rest.map fun m => n.1 * m.1 / ‖n.2 - m.2‖).sum + nuclearRepulsion rest

/-- `N` electrons, `up` of them with spin up, among fixed nuclei. -/
noncomputable def molecule (N up : ℕ) (nuclei : List (ℝ × Space)) : Particles N where
  mass _ := 1
  potential x := coulomb nuclei x + nuclearRepulsion nuclei
  Allowed := Pauli up

/-- The same particles, with a further condition on their wave function. -/
def Particles.restrict {N : ℕ} (S : Particles N) (P : ((Fin N → Space) → ℝ) → Prop) : Particles N :=
  { S with Allowed := fun ψ => S.Allowed ψ ∧ P ψ }

/-- The same particles, with `V` added to their potential energy. -/
def Particles.perturb {N : ℕ} (S : Particles N) (V : (Fin N → Space) → ℝ) : Particles N :=
  { S with potential := fun x => S.potential x + V x }

/-- The energy levels, by the min-max principle. They are counted from 0, with multiplicity. -/
noncomputable def Particles.level {N : ℕ} (S : Particles N) (k : ℕ) : ℝ :=
  sInf {E | ∃ ψ : Fin (k + 1) → (Fin N → Space) → ℝ, ∀ c : Fin (k + 1) → ℝ, ∑ a, c a ^ 2 = 1 →
    S.IsState (∑ a, c a • ψ a) ∧ S.energy (∑ a, c a • ψ a) ≤ E}

noncomputable def mean {N : ℕ} (f ψ : (Fin N → Space) → ℝ) : ℝ :=
  ∫ x, f x * ψ x ^ 2

/-- The value of `A` in the ground state, or its least value if there are several: the lower limit of
`A ψ` as the energy of `ψ` tends to the lowest. -/
noncomputable def Particles.groundValue {N : ℕ} (S : Particles N) (A : ((Fin N → Space) → ℝ) → ℝ) : ℝ :=
  sSup {a | ∃ ε > 0, ∀ ψ, S.IsState ψ → S.energy ψ ≤ S.groundEnergy + ε → a ≤ A ψ}

noncomputable def nuclei : List (ℝ × Space) :=
  [(4, !₂[0, 3.169, 0.577]), (5, !₂[0, 0, -0.973]), (4, !₂[0, -3.169, 0.577]),
   (1, !₂[0, 5.398, 1.756]), (1, !₂[0, 0, -3.266]), (1, !₂[0, -5.398, 1.756])]

noncomputable def quantity : ℝ :=
  (molecule 15 8 nuclei).groundEnergy
    - (molecule 16 8 nuclei).groundEnergy

def Claim (bound : ℝ) : Prop :=
  bound ≤ quantity
```

No numerical facts are assumed, so `Facts` below is just `True`.

## Proof

Comments that start with `-->` or `/->` are Lean's own output: what is new in the first goal and its hypotheses before the next tactic, apart from very long entries. In them, … is a subterm that hasn't changed since that goal or hypothesis was last shown.

```lean
-- Left out here: 1127 repetitive declarations (Config, unit, unitOf, …, molecule_potential_comp).
section
open QM Real
noncomputable section
lemma ib {r l c:ℝ} (h:l≤r) (p:0<l) (k:1≤c*l):r⁻¹≤c :=
 (inv_anti₀ p h).trans (by rwa [inv_eq_one_div,div_le_iff₀ p])
lemma pw (y q a b c d e f:ℝ) (y0:0<y) (q0:0≤q) (q1:q≤1) (ql:q≤0.246*y^2) (qh:1-q≤0.246*(3.169-y)^2) (qq:3.169≤y → q=1)
 (ha:3.169-y≤a) (hb:5.398-y≤b) (hc:y≤c) (hd:y≤d) (he:3.169+y≤e) (hf:5.398+y≤f):
 (1-q)*(4.5+4*a⁻¹+b⁻¹)+q*(3.125+5*c⁻¹+d⁻¹)+4*e⁻¹+f⁻¹≤8.43 := by
 have C:=mul_le_mul_of_nonneg_left (inv_anti₀ y0 hc) q0
 --> C : q * c⁻¹ ≤ q * y⁻¹
 have D:=mul_le_mul_of_nonneg_left (inv_anti₀ y0 hd) q0
 --> D : q * d⁻¹ ≤ q * y⁻¹
 have p:=sub_nonneg.2 q1
 --> p : 0 ≤ 1 - q
 by_cases h:y≤1.585
 --> h : y ≤ 1.585
 · have m:=mul_nonneg y0.le (sub_nonneg.2 h)
   --> m : 0 ≤ y * (1.585 - y)
   have m2:=mul_nonneg y0.le m
   --> m2 : 0 ≤ y * (y * (1.585 - y))
   have A:=ib (c:=0.3156+0.0996*y+0.063*y^2) ha (by linarith) (by nlinarith only [m,m2,y0,h])
   --> A : a⁻¹ ≤ 0.3156 + 996e-4 * y + 63e-3 * y ^ 2
   have B:=ib (c:=0.1853+0.0344*y+0.0091*y^2) hb (by linarith) (by nlinarith only [m,m2,y0,h])
   --> B : b⁻¹ ≤ 0.1853 + 344e-4 * y + 91e-4 * y ^ 2
   have E:=ib (c:=0.3156-0.066*y) he (by linarith) (by linarith)
   --> E : e⁻¹ ≤ 0.3156 - 66e-3 * y
   have F:=ib (c:=0.1853-0.026*y) hf (by linarith) (by linarith)
   --> F : f⁻¹ ≤ 0.1853 - 26e-3 * y
   obtain ⟨w,W⟩:∃ w,w=3.125+6*y⁻¹-(5.9477+0.4328*y+0.2611*y^2) := ⟨_,rfl⟩
   have :q*w≤1.0346-0.1428*y-0.2611*y^2 := by
    rcases le_total w 0 with k|k
    --> k : w ≤ 0
    · linarith [mul_nonpos_of_nonneg_of_nonpos q0 k]
    --> k : 0 ≤ w
    refine (mul_le_mul_of_nonneg_right ql k).trans ?_
    --> ⊢ 0.246 * y ^ 2 * w ≤ 1.0346 - 0.1428 * y - 0.2611 * y ^ 2
    have :y^2*y⁻¹=y := by field_simp
    rw [W];/-> ⊢ 0.246 * y ^ 2 * (3.125 + 6 * y⁻¹ - (5.9477 + 0.4328 * y + 0.2611 * y ^ 2)) ≤ … -/ linarith [sq_nonneg (y-1.07),mul_nonneg y0.le (sq_nonneg (y-1.07)),sq_nonneg (y*(y-1.07))]
   rw [W] at this
   --> this : q * (3.125 + 6 * y⁻¹ - (5.9477 + 0.4328 * y + 0.2611 * y ^ 2)) ≤ 1.0346 - 0.1428 * y - 0.2611 * y ^ 2
   linarith [mul_le_mul_of_nonneg_left A p,mul_le_mul_of_nonneg_left B p]
 --> h : ¬y ≤ 1.585
 have E:=ib (c:=0.211) he (by linarith) (by linarith)
 --> E : e⁻¹ ≤ 0.211
 have F:=ib (c:=0.144) hf (by linarith) (by linarith)
 --> F : f⁻¹ ≤ 0.144
 have Y:=mul_le_mul_of_nonneg_left (ib (c:=0.631) le_rfl y0 (by linarith)) q0
 --> Y : q * y⁻¹ ≤ q * 0.631
 by_cases k:3.169≤y
 --> k : 3.169 ≤ y
 · obtain rfl:=qq k;/-> q0 : 0 ≤ 1;  q1 : 1 ≤ 1;  ql : 1 ≤ 0.246 * y ^ 2;  qh : 1 - 1 ≤ 0.246 * (3.169 - y) ^ 2;  qq : 3.169 ≤ y → 1 = 1;  C : 1 * c⁻¹ ≤ 1 * y⁻¹;  D : 1 * d⁻¹ ≤ 1 * y⁻¹;  p : 0 ≤ 1 - 1;  Y : 1 * y⁻¹ ≤ 1 * 0.631  ⊢ (1 - 1) * (4.5 + 4 * a⁻¹ + b⁻¹) + 1 * (3.125 + 5 * c⁻¹ + d⁻¹) + 4 * e⁻¹ + f⁻¹ ≤ 8.43 -/ linarith
 --> k : ¬3.169 ≤ y
 have B:=mul_le_mul_of_nonneg_left (ib (c:=0.449) hb (by linarith) (by linarith)) p
 --> B : (1 - q) * b⁻¹ ≤ (1 - q) * 0.449
 have z:0<3.169-y := by linarith
 have :(1-q)/a≤(1-q)*0.49+0.127 := by
  refine (div_le_div_of_nonneg_left p z ha).trans ((div_le_iff₀ z).2 ?_)
  --> ⊢ 1 - q ≤ ((1 - q) * 0.49 + 0.127) * (3.169 - y)
  linarith [mul_le_mul_of_nonneg_left qh (show 0≤1-0.49*(3.169-y) by linarith),mul_nonneg z.le (sq_nonneg (2.149-y)),mul_nonneg z.le (sub_nonneg.2 (not_le.1 h).le),sq_nonneg (3.169-y)]
 rw [div_eq_mul_inv] at this
 --> this : (1 - q) * a⁻¹ ≤ (1 - q) * 0.49 + 0.127
 linarith
def an (y:ℝ) := max (min (0.4957*y) (π/2)) 0
lemma an0 {y} (h:y≤0):an y=0 := max_eq_right ((min_le_left ..).trans (by linarith))
lemma anl (x y):|an x-an y|≤0.4957*|x-y| := by
 refine (abs_max_sub_max_le_abs ..).trans ((abs_min_sub_min_le_max ..).trans ?_)
 --> ⊢ max |0.4957 * x - 0.4957 * y| |π / 2 - π / 2| ≤ 0.4957 * |x - y|
 rw [←mul_sub,abs_mul];/-> ⊢ max (|0.4957| * |x - y|) |π / 2 - π / 2| ≤ 0.4957 * |x - y| -/ norm_num
lemma anq {y} (h:0<y):sin (an y)^2≤0.246*y^2 ∧ 1-sin (an y)^2≤0.246*(3.169-y)^2 ∧ (3.169≤y → sin (an y)^2=1) := by
 have p:=pi_lt_d4;have p0:=pi_pos
 --> p : π < 3.1416;  p0 : 0 < π
 rw [an,max_eq_left (by positivity)]
 --> ⊢ sin (min (0.4957 * y) (π / 2)) ^ 2 ≤ 0.246 * y ^ 2 ∧ 1 - sin (min (0.4957 * y) (π / 2)) ^ 2 ≤ 0.246 * (3.169 - y) ^ 2 ∧ (3.169 ≤ y → sin (min (0.4957 * y) (π / 2)) ^ 2 = 1)
 rcases le_total (0.4957*y) (π/2) with k|k
 --> k : 0.4957 * y ≤ π / 2
 · rw [min_eq_left k]
   --> ⊢ sin (0.4957 * y) ^ 2 ≤ 0.246 * y ^ 2 ∧ 1 - sin (0.4957 * y) ^ 2 ≤ 0.246 * (3.169 - y) ^ 2 ∧ (3.169 ≤ y → sin (0.4957 * y) ^ 2 = 1)
   have a:=sin_sq_le_sq (x:=π/2-0.4957*y)
   --> a : sin (π / 2 - 0.4957 * y) ^ 2 ≤ (π / 2 - 0.4957 * y) ^ 2
   rw [sin_pi_div_two_sub,cos_sq'] at a
   --> a : 1 - sin (0.4957 * y) ^ 2 ≤ (π / 2 - 0.4957 * y) ^ 2
   have b:(π/2-0.4957*y)^2≤(0.4957*(3.169-y))^2 := pow_le_pow_left₀ (by linarith) (by linarith) 2
   exact ⟨by linarith [sin_sq_le_sq (x:=0.4957*y),sq_nonneg y],by linarith [sq_nonneg (3.169-y)],fun _=>by linarith⟩
 --> k : π / 2 ≤ 0.4957 * y
 · rw [min_eq_right k,sin_pi_div_two]
   --> ⊢ 1 ^ 2 ≤ 0.246 * y ^ 2 ∧ 1 - 1 ^ 2 ≤ 0.246 * (3.169 - y) ^ 2 ∧ (3.169 ≤ y → 1 ^ 2 = 1)
   exact ⟨by nlinarith [pi_gt_three],by linarith [sq_nonneg (3.169-y)],by simp⟩
def aa (s:ℝ) (x:Space) := an (s*x 1)
@[fun_prop] lemma taa (s):Tempered (aa s) := by unfold aa an;/-> ⊢ Tempered fun x => max (min (0.4957 * (s * x.ofLp 1)) (π / 2)) 0 -/ fun_prop
lemma daa (s:ℝ) (h:|s|=1):∀ᵐ x,DifferentiableAt ℝ (aa s) x ∧ gradSq (aa s) x≤0.246 ∧ (s*x 1≤0 → gradSq (aa s) x=0) := by
 have l (x y):|aa s x-aa s y|≤0.4957*|x 1-y 1| := by simpa [aa,←mul_sub,h] using anl (s*x 1) (s*y 1)
 have L:LipschitzWith 1 (aa s) := .mk_one fun x y=>by
  --> x y : Space  ⊢ dist (aa s x) (aa s y) ≤ dist x y
  have:=PiLp.dist_apply_le x y 1
  --> this : dist (x.ofLp 1) (y.ofLp 1) ≤ dist x y
  rw [Real.dist_eq] at *;/-> this : |x.ofLp 1 - y.ofLp 1| ≤ dist x y  ⊢ |aa s x - aa s y| ≤ dist x y -/ linarith [l x y,abs_nonneg (x 1-y 1)]
 filter_upwards [L.ae_differentiableAt (μ:=volume)] with x d
 --> x : Space;  d : DifferentiableAt ℝ (aa s) x
 refine ⟨d,?_,fun k=>?_⟩
 --> ⊢ gradSq (aa s) x ≤ 0.246
 · have b (v:Space):|pd v (aa s) x|≤0.4957*|v 1| := by
    have:=(HasDerivAt.hasFDerivAt (d.hasFDerivAt.hasLineDerivAt v)).le_of_lip' (C:=0.4957*|v 1|) (by positivity) (.of_forall fun t=>by simpa [mul_assoc,mul_comm,mul_left_comm] using l (x+t•v) x)
    --> this : ‖ContinuousLinearMap.toSpanSingleton ℝ ((fderiv ℝ (aa s) x) v)‖ ≤ 0.4957 * |v.ofLp 1|
    simpa [pd] using this
   refine (Finset.sum_le_sum fun k _=>sq_le_sq' (abs_le.1 (b (unit k))).1 (abs_le.1 (b _)).2).trans ?_
   --> ⊢ ∑ i, (0.4957 * |(unit i).ofLp 1|) ^ 2 ≤ 0.246
   simp [Fin.sum_univ_three,unit];/-> ⊢ 0.4957 ^ 2 ≤ 0.246 -/ norm_num
 --> k : s * x.ofLp 1 ≤ 0  ⊢ gradSq (aa s) x = 0
 have m:IsLocalMin (aa s) x := .of_forall fun y=>(an0 k).le.trans (le_max_right ..)
 simp [gradSq,pd,m.fderiv_eq_zero]
def ch:Fin 3 → Space → ℝ := ![fun x=>sin (aa 1 x),fun x=>cos (aa 1 x)*cos (aa (-1) x),fun x=>cos (aa 1 x)*sin (aa (-1) x)]
@[fun_prop] lemma tch (a):Tempered (ch a) := by fin_cases a <;> simp [ch] <;> fun_prop
lemma sch (x):∑ a,ch a x^2=1 := by simp [ch,Fin.sum_univ_three,mul_pow,cos_sq'];/-> ⊢ sin (aa 1 x) ^ 2 + (1 - sin (aa 1 x) ^ 2) * (1 - sin (aa (-1) x) ^ 2) + (1 - sin (aa 1 x) ^ 2) * sin (aa (-1) x) ^ 2 = 1 -/ ring
def ZZ:Fin 3 → ℝ := ![5,6,5]
def CC:Fin 3 → Space := ![!₂[0,3.169,0.577],!₂[0,0,-0.973],!₂[0,-3.169,0.577]]
def HH:Fin 3 → Space := ![!₂[0,5.398,1.756],!₂[0,0,-3.266],!₂[0,-5.398,1.756]]
def va (a) (x:Space) := -(ZZ a-1)/‖x-CC a‖+ -1/‖x-HH a‖
def vt (x) := ∑ a,va a x
@[fun_prop] lemma wva (a):Weight (va a) := by unfold va;/-> ⊢ Weight fun x => -(ZZ a - 1) / ‖x - CC a‖ + -1 / ‖x - HH a‖ -/ fun_prop
@[fun_prop] lemma wvt:Weight vt := by unfold vt;/-> ⊢ Weight fun x => ∑ a, va a x -/ fun_prop
lemma gch:∀ᵐ x,∑ a,gradSq (ch a) x/2≤0.123 := by
 filter_upwards [daa 1 (by simp),daa (-1) (by simp)] with x ⟨d,a,b⟩ ⟨e,c,f⟩
 --> x : Space;  d : DifferentiableAt ℝ (aa 1) x;  a : gradSq (aa 1) x ≤ 0.246
 --> b : 1 * x.ofLp 1 ≤ 0 → gradSq (aa 1) x = 0;  e : DifferentiableAt ℝ (aa (-1)) x
 --> c : gradSq (aa (-1)) x ≤ 0.246;  f : -1 * x.ofLp 1 ≤ 0 → gradSq (aa (-1)) x = 0
 have :∑ a,gradSq (ch a) x/2=(gradSq (aa 1) x+cos (aa 1 x)^2*gradSq (aa (-1)) x)/2 := by
  simp [Fin.sum_univ_three,ch,gradSq,pd_mul d.cos e.cos,pd_mul d.cos e.sin,pd_comp (hasDerivAt_sin _) d,pd_comp (hasDerivAt_sin _) e,pd_comp (hasDerivAt_cos _) d,pd_comp (hasDerivAt_cos _) e]
  ring_nf;simp only [cos_sq'];ring
 rw [this]
 --> ⊢ (gradSq (aa 1) x + cos (aa 1 x) ^ 2 * gradSq (aa (-1)) x) / 2 ≤ 0.123
 rcases le_total (x 1) 0 with h|h
 --> h : x.ofLp 1 ≤ 0
 · rw [b (by linarith)];/-> ⊢ (0 + cos (aa 1 x) ^ 2 * gradSq (aa (-1)) x) / 2 ≤ 0.123 -/ nlinarith [cos_sq_le_one (aa 1 x),sq_nonneg (cos (aa 1 x))]
 --> h : 0 ≤ x.ofLp 1
 · rw [f (by linarith)];/-> ⊢ (gradSq (aa 1) x + cos (aa 1 x) ^ 2 * 0) / 2 ≤ 0.123 -/ linarith
lemma pot:∀ᵐ x,∑ a,ch a x^2*(va a x+ZZ a^2/8)≤vt x+8.43 := by
 have n:∀ᵐ x:Space,x 1≠0 := (PiLp.volume_preserving_ofLp (Fin 3)).quasiMeasurePreserving.ae (Measure.ae_eval_ne (fun _=>volume) 1 (0:ℝ))
 filter_upwards [n] with x n
 --> x : Space;  n : x.ofLp 1 ≠ 0
 have b (c:Space) (t) (h:c 1=t):x 1-t≤‖x-c‖ ∧ t-x 1≤‖x-c‖ := h ▸ abs_sub_le_iff.1 (PiLp.norm_apply_le (x-c) 1)
 obtain ⟨_,_⟩:=b (CC 0) 3.169 rfl
 --> left✝ : x.ofLp 1 - 3.169 ≤ ‖x - CC 0‖;  right✝ : 3.169 - x.ofLp 1 ≤ ‖x - CC 0‖
 obtain ⟨_,_⟩:=b (CC 1) 0 rfl
 --> left✝ : x.ofLp 1 - 0 ≤ ‖x - CC 1‖;  right✝ : 0 - x.ofLp 1 ≤ ‖x - CC 1‖
 obtain ⟨_,_⟩:=b (CC 2) (-3.169) rfl
 --> left✝ : x.ofLp 1 - -3.169 ≤ ‖x - CC 2‖;  right✝ : -3.169 - x.ofLp 1 ≤ ‖x - CC 2‖
 obtain ⟨_,_⟩:=b (HH 0) 5.398 rfl
 --> left✝ : x.ofLp 1 - 5.398 ≤ ‖x - HH 0‖;  right✝ : 5.398 - x.ofLp 1 ≤ ‖x - HH 0‖
 obtain ⟨_,_⟩:=b (HH 1) 0 rfl
 --> left✝ : x.ofLp 1 - 0 ≤ ‖x - HH 1‖;  right✝ : 0 - x.ofLp 1 ≤ ‖x - HH 1‖
 obtain ⟨_,_⟩:=b (HH 2) (-5.398) rfl
 --> left✝ : x.ofLp 1 - -5.398 ≤ ‖x - HH 2‖;  right✝ : -5.398 - x.ofLp 1 ≤ ‖x - HH 2‖
 have P (y) (h:0<y) (i j):=pw y _ ‖x-CC i‖ ‖x-HH i‖ ‖x-CC 1‖ ‖x-HH 1‖ ‖x-CC j‖ ‖x-HH j‖ h (sq_nonneg _) (sin_sq_le_one _) (anq h).1 (anq h).2.1 (anq h).2.2
 --> P : ∀ (y : ℝ), 0 < y → ∀ (i j : Fin 3), 3.169 - y ≤ ‖x - CC i‖ → 5.398 - y ≤ ‖x - HH i‖ → y ≤ ‖x - CC 1‖ → y ≤ ‖x - HH 1‖ → 3.169 + y ≤ ‖x - CC j‖ → 5.398 + y ≤ ‖x - HH j‖ → (1 - sin (an y) ^ 2) * (4.5 + 4 * ‖x - CC i‖⁻¹ + ‖x - HH i‖⁻¹) + sin (an y) ^ 2 * (3.125 + 5 * ‖x - CC 1‖⁻¹ + ‖x - HH 1‖⁻¹) + 4 * ‖x - CC j‖⁻¹ + ‖x - HH j‖⁻¹ ≤ 8.43
 rcases n.lt_or_gt with h|h
 --> h : x.ofLp 1 < 0
 on_goal 1=> have z:=an0 h.le;have Q:=P _ (neg_pos.2 h) 2 0
 on_goal 2=> have z:=an0 (neg_nonpos.2 h.le);have Q:=P _ h 0 2
 --> z : an (x.ofLp 1) = 0
 --> Q : 3.169 - -x.ofLp 1 ≤ ‖x - CC 2‖ → 5.398 - -x.ofLp 1 ≤ ‖x - HH 2‖ → -x.ofLp 1 ≤ ‖x - CC 1‖ → -x.ofLp 1 ≤ ‖x - HH 1‖ → 3.169 + -x.ofLp 1 ≤ ‖x - CC 0‖ → 5.398 + -x.ofLp 1 ≤ ‖x - HH 0‖ → (1 - sin (an (-x.ofLp 1)) ^ 2) * (4.5 + 4 * ‖x - CC 2‖⁻¹ + ‖x - HH 2‖⁻¹) + sin (an (-x.ofLp 1)) ^ 2 * (3.125 + 5 * ‖x - CC 1‖⁻¹ + ‖x - HH 1‖⁻¹) + 4 * ‖x - CC 0‖⁻¹ + ‖x - HH 0‖⁻¹ ≤ 8.43
 all_goals
  have Q:=Q (by linarith) (by linarith) (by linarith) (by linarith) (by linarith) (by linarith)
  simp [vt,Fin.sum_univ_three,ch,aa,z,va,ZZ,cos_sq',div_eq_mul_inv];linarith only [Q]
def orb (Z:ℝ) (c x:Space) := √(Z^3/π)*exp (-Z*‖x-c‖)
lemma zp (a):1<ZZ a := by fin_cases a <;> simp [ZZ]
lemma gap {Z} (z:0<Z) (c) {u} (t:Trial u): -Z^2/8*(∫ x,u x^2)-3*Z^2/8*(∫ x,orb Z c x*u x)^2≤form₁ (fun x=> -Z/‖x-c‖) u u := by
 have:=Trial.le_form₁ t (v:=fun x=> -Z/‖x-c‖) (s:={()}) (u:=fun _=>orb Z c) (c:=fun _=>3*Z^2/8) (e:= -Z^2/8) (by fun_prop) (fun _ _=>by unfold orb;/-> x✝¹ : Unit;  x✝ : x✝¹ ∈ {()}  ⊢ Weight fun x => √(Z ^ 3 / π) * rexp (-Z * ‖x - c‖) -/ fun_prop (disch:=positivity))
 --> this : (∀ (g : Space → ℝ), Test g → (-Z ^ 2 / 8 * ∫ (x : Space), g x ^ 2) - ∑ a ∈ {()}, 3 * Z ^ 2 / 8 * (∫ (x : Space), orb Z c x * g x) ^ 2 ≤ form₁ (fun x => -Z / ‖x - c‖) g g) → (-Z ^ 2 / 8 * ∫ (x : Space), u x ^ 2) - ∑ a ∈ {()}, 3 * Z ^ 2 / 8 * (∫ (x : Space), orb Z c x * u x) ^ 2 ≤ form₁ (fun x => -Z / ‖x - c‖) u u
 simp only [Finset.sum_singleton] at this
 --> this : (∀ (g : Space → ℝ), Test g → … - … ≤ form₁ (fun x => -Z / ‖x - c‖) g g) → … - … ≤ form₁ (fun x => -Z / ‖x - c‖) u u
 refine this fun f h=>le_trans (le_of_eq ?_) (hydrogen_gap z c h)
 --> f : Space → ℝ;  h : Test f
 --> ⊢ (-Z ^ 2 / 8 * ∫ (x : Space), f x ^ 2) - 3 * Z ^ 2 / 8 * (∫ (x : Space), orb Z c x * f x) ^ 2 = (-Z ^ 2 / 8 * ∫ (x : Space), f x ^ 2) - 3 * Z ^ 5 / (8 * π) * (∫ (x : Space), rexp (-Z * ‖x - c‖) * f x) ^ 2
 simp only [orb,mul_assoc,integral_const_mul,mul_pow];rw [sq_sqrt (by positivity)];/-> ⊢ … - 3 * Z ^ 2 / 8 * (Z ^ 3 / π * (∫ (a : Space), rexp (-Z * ‖a - c‖) * f a) ^ 2) = … -/ ring
def oo (a c x) := orb (ZZ a) c x*ch a x
lemma roo (a c):Rapid (oo a c) ∧ ∫ x,oo a c x^2≤1 := by
 have z:=one_pos.trans (zp a)
 --> z : 0 < ZZ a
 have t:Trial (orb (ZZ a) c) := by unfold orb;/-> ⊢ Trial fun x => √(ZZ a ^ 3 / π) * rexp (-ZZ a * ‖x - c‖) -/ fun_prop (disch:=positivity)
 have m:(0,0,0)∈hydrogenShells 1 := by simp [hydrogenShells]
 have n:=hydrogenState_orthonormal z m m
 --> n : ∫ (x : Space), hydrogenState (ZZ a) (0, 0, 0) x * hydrogenState (ZZ a) (0, 0, 0) x = if (0, 0, 0) = (0, 0, 0) then 1 else 0
 rw [←integral_sub_right_eq_self _ c] at n
 --> n : ∫ (x : Space), hydrogenState (ZZ a) (0, 0, 0) (x - c) * hydrogenState (ZZ a) (0, 0, 0) (x - c) ∂volume = …
 simp only [hydrogenState_zero z,if_true] at n
 --> n : ∫ (x : Space), √(ZZ a ^ 3 / π) * rexp (-ZZ a * ‖x - c‖) * (√(ZZ a ^ 3 / π) * rexp (-ZZ a * ‖x - c‖)) ∂volume = 1
 change ∫ x,orb (ZZ a) c x*orb (ZZ a) c x=1 at n
 unfold oo
 --> ⊢ (Rapid fun x => orb (ZZ a) c x * ch a x) ∧ ∫ (x : Space), (orb (ZZ a) c x * ch a x) ^ 2 ≤ 1
 refine ⟨by fun_prop,le_trans (integral_mono (by fun_prop) (by fun_prop) fun x=>?_) n.le⟩
 --> x : Space  ⊢ (orb (ZZ a) c x * ch a x) ^ 2 ≤ orb (ZZ a) c x * orb (ZZ a) c x
 have:ch a x^2≤1 := (Finset.single_le_sum (fun b _=>sq_nonneg (ch b x)) (Finset.mem_univ a)).trans (sch x).le
 beta_reduce;nlinarith [sq_nonneg (orb (ZZ a) c x)]
def ww (p:Fin 3×Bool) := 3*ZZ p.1/8*(if p.2 then ZZ p.1-1 else 1)
def ff (p:Fin 3×Bool) := oo p.1 (if p.2 then CC p.1 else HH p.1)
lemma one (u) (t:Test u): -8.553*∫ x,u x^2≤form₁ vt u u+∑ p,ww p*(∫ x,ff p x*u x)^2 := by
 have t:=t.trial
 --> t : Trial u
 have T (a):Trial fun x=>ch a x*u x := by fun_prop
 have G (a) (f) (h:Trial f):(∫ x,(vt x-va a x-ZZ a^2/8)*f x^2)≤form₁ vt f f+∑ b,ww (a,b)*(∫ x,orb (ZZ a) (if b then CC a else HH a) x*f x)^2 := by
  have A:=gap (one_pos.trans (zp a)) (CC a) h
  --> A : (-ZZ a ^ 2 / 8 * ∫ (x : Space), f x ^ 2) - 3 * ZZ a ^ 2 / 8 * (∫ (x : Space), orb (ZZ a) (CC a) x * f x) ^ 2 ≤ form₁ (fun x => -ZZ a / ‖x - CC a‖) f f
  have B:=gap (one_pos.trans (zp a)) (HH a) h
  --> B : (-ZZ a ^ 2 / 8 * ∫ (x : Space), f x ^ 2) - 3 * ZZ a ^ 2 / 8 * (∫ (x : Space), orb (ZZ a) (HH a) x * f x) ^ 2 ≤ form₁ (fun x => -ZZ a / ‖x - HH a‖) f f
  rw [form₁_self (by fun_prop) h] at A B ⊢
  --> A : … ≤ (∫ (x : Space), gradSq f x) / 2 + ∫ (x : Space), -ZZ a / ‖x - CC a‖ * f x ^ 2
  --> B : … ≤ (∫ (x : Space), gradSq f x) / 2 + ∫ (x : Space), -ZZ a / ‖x - HH a‖ * f x ^ 2
  --> ⊢ … ≤ ((∫ (x : Space), gradSq f x) / 2 + ∫ (x : Space), vt x * f x ^ 2) + …
  simp (disch:=fun_prop) only [va,sub_mul,add_mul,integral_sub,integral_add]
  --> ⊢ (∫ (a : Space), vt a * f a ^ 2) - ((∫ (a_1 : Space), -(ZZ a - 1) / ‖a_1 - CC a‖ * f a_1 ^ 2) + ∫ (a_1 : Space), -1 / ‖a_1 - HH a‖ * f a_1 ^ 2) - ∫ (a_1 : Space), ZZ a ^ 2 / 8 * f a_1 ^ 2 ≤ …
  simp only [div_eq_mul_inv,mul_assoc,integral_const_mul,Fintype.sum_bool,ww,if_true,Bool.false_eq_true,if_false] at A B ⊢
  --> A : -ZZ a ^ 2 * (8⁻¹ * ∫ (x : Space), f x ^ 2) - 3 * (ZZ a ^ 2 * (8⁻¹ * …)) ≤ (∫ (x : Space), gradSq f x) * 2⁻¹ + -ZZ a * ∫ (a_1 : Space), ‖a_1 - CC a‖⁻¹ * f a_1 ^ 2
  --> B : -ZZ a ^ 2 * (8⁻¹ * ∫ (x : Space), f x ^ 2) - 3 * (ZZ a ^ 2 * (8⁻¹ * …)) ≤ (∫ (x : Space), gradSq f x) * 2⁻¹ + -ZZ a * ∫ (a_1 : Space), ‖a_1 - HH a‖⁻¹ * f a_1 ^ 2
  --> ⊢ (long)
  have:ZZ a=5 ∨ ZZ a=6 := by fin_cases a <;> simp [ZZ]
  rcases this with k|k <;> rw [k] at A B ⊢ <;> linarith
 have S:=Finset.sum_le_sum (s:=.univ) fun a _=>G a _ (T a)
 --> S : ∑ i, ∫ (x : Space), (vt x - va i x - ZZ i ^ 2 / 8) * (ch i x * u x) ^ 2 ≤ ∑ i, ((form₁ vt (fun x => ch i x * u x) fun x => ch i x * u x) + ∑ b, ww (i, b) * (∫ (x : Space), orb (ZZ i) (if b = true then CC i else HH i) x * (ch i x * u x)) ^ 2)
 have I (a):Integrable fun x=>(vt x-va a x-ZZ a^2/8)*(ch a x*u x)^2 := by fun_prop
 have W:Weight fun x=>vt x+∑ a,gradSq (ch a) x/2 := by unfold gradSq;/-> ⊢ Weight fun x => vt x + ∑ a, (∑ k, pd (unit k) (ch a) x ^ 2) / 2 -/ fun_prop
 rw [Finset.sum_add_distrib,ims_form₁ wvt _ (fun a _=>tch a) sch t,←integral_finsetSum _ fun a _=>I a,form₁_self W t] at S
 --> S : ∫ (a : Space), ∑ i, (vt a - va i a - ZZ i ^ 2 / 8) * (ch i a * u a) ^ 2 ≤ ((∫ (x : Space), gradSq u x) / 2 + ∫ (x : Space), (vt x + ∑ a, gradSq (ch a) x / 2) * u x ^ 2) + ∑ x, ∑ b, ww (x, b) * (∫ (x_1 : Space), orb (ZZ x) (if b = true then CC x else HH x) x_1 * (ch x x_1 * u x_1)) ^ 2
 have A:∫ x,-8.43*u x^2≤∫ x,∑ a,(vt x-va a x-ZZ a^2/8)*(ch a x*u x)^2 := by
  refine integral_mono_ae (by fun_prop) (by fun_prop) (pot.mono fun x h=>?_)
  --> x : Space;  h : ∑ a, ch a x ^ 2 * (va a x + ZZ a ^ 2 / 8) ≤ vt x + 8.43
  --> ⊢ (fun x => -8.43 * u x ^ 2) x ≤ (fun x => ∑ a, (vt x - va a x - ZZ a ^ 2 / 8) * (ch a x * u x) ^ 2) x
  have k:=congrArg (·*(vt x*u x^2)) (sch x)
  --> k : (∑ a, ch a x ^ 2) * (vt x * u x ^ 2) = 1 * (vt x * u x ^ 2)
  simp only [Fin.sum_univ_three] at h k ⊢
  --> h : ch 0 x ^ 2 * (va 0 x + ZZ 0 ^ 2 / 8) + ch 1 x ^ 2 * (va 1 x + ZZ 1 ^ 2 / 8) + ch 2 x ^ 2 * (va 2 x + ZZ 2 ^ 2 / 8) ≤ vt x + 8.43
  --> k : (ch 0 x ^ 2 + ch 1 x ^ 2 + ch 2 x ^ 2) * (vt x * u x ^ 2) = 1 * (vt x * u x ^ 2)
  --> ⊢ -8.43 * u x ^ 2 ≤ (vt x - va 0 x - ZZ 0 ^ 2 / 8) * (ch 0 x * u x) ^ 2 + (vt x - va 1 x - ZZ 1 ^ 2 / 8) * (ch 1 x * u x) ^ 2 + (vt x - va 2 x - ZZ 2 ^ 2 / 8) * (ch 2 x * u x) ^ 2
  linarith only [k,mul_le_mul_of_nonneg_right h (sq_nonneg (u x))]
 have B:∫ x,(vt x+∑ a,gradSq (ch a) x/2)*u x^2≤∫ x,(vt x*u x^2+0.123*u x^2) :=
  integral_mono_ae (by unfold gradSq;fun_prop) (by fun_prop) (gch.mono fun x h=>by beta_reduce;/-> x : Space;  h : ∑ a, gradSq (ch a) x / 2 ≤ 0.123  ⊢ (vt x + ∑ a, gradSq (ch a) x / 2) * u x ^ 2 ≤ vt x * u x ^ 2 + 0.123 * u x ^ 2 -/ nlinarith only [h,sq_nonneg (u x)])
 rw [integral_add (by fun_prop) (by fun_prop)] at B
 --> B : … ≤ (∫ (a : Space), vt a * u a ^ 2) + ∫ (a : Space), 0.123 * u a ^ 2
 rw [integral_const_mul] at A B
 --> A : -8.43 * ∫ (a : Space), u a ^ 2 ≤ ∫ (x : Space), ∑ a, (vt x - va a x - ZZ a ^ 2 / 8) * (ch a x * u x) ^ 2
 --> B : … ≤ (∫ (a : Space), vt a * u a ^ 2) + 0.123 * ∫ (a : Space), u a ^ 2
 simp only [form₁_self wvt t,Fintype.sum_prod_type,ff,oo,mul_assoc]
 --> ⊢ -8.553 * ∫ (x : Space), u x ^ 2 ≤ ((∫ (x : Space), gradSq u x) / 2 + ∫ (x : Space), vt x * u x ^ 2) + ∑ x, ∑ x_1, ww (x, x_1) * (∫ (x_2 : Space), orb (ZZ x) (if x_1 = true then CC x else HH x) x_2 * (ch x x_2 * u x_2)) ^ 2
 linarith
end
end

-- Module B
section
open QM
noncomputable section
def vv (y:Space):ℝ := -(nuclei.map fun n=>n.1/‖y-n.2‖).sum
@[fun_prop] lemma wv : Weight vv := by
 unfold vv nuclei; simp only [List.map,List.sum_cons,List.sum_nil]; fun_prop
@[fun_prop] lemma wvi (i:Fin 16) : Weight fun x:Config 16=>vv (x i) := by
 unfold vv nuclei; simp only [List.map,List.sum_cons,List.sum_nil]; /-> ⊢ Weight fun x => -(4 / ‖x i - !₂[0, 3.169, 0.577]‖ + (5 / ‖x i - !₂[0, 0, -0.973]‖ + (4 / ‖x i - !₂[0, -3.169, 0.577]‖ + (1 / ‖x i - !₂[0, 5.398, 1.756]‖ + (1 / ‖x i - !₂[0, 0, -3.266]‖ + (1 / ‖x i - !₂[0, -5.398, 1.756]‖ + 0)))))) -/ fun_prop
abbrev MM (n) := molecule n 8 nuclei
lemma RR (n) : Regular (MM n) := regular_molecule ..
lemma cou {n} (x:Config n) : coulomb nuclei x=(∑ i,∑ j,1/‖x i-x j‖)/2+∑ i,vv (x i) := …  -- left out, as it's much like another proof
abbrev sl (i:Fin 16) := Slice.several i.succAbove Fin.succAbove_right_injective
lemma spl {f:Config 16 → ℝ} (h:Test f) (i:Fin 16) : (sl i).Lifts f (MM 15).energy
 ((MM 16).energy f-((∫ x,gradSqOf i f x)/2+∫ x,vv (x i)*f x^2)-∑ j:Fin 15,∫ x,1/‖x i-x (i.succAbove j)‖*f x^2) := by
 have a := ((Slice.Lifts.sum Finset.univ fun j _=>(lifts_gradSqOf h (Fin.succAbove_right_injective (p:=i)) j (w:=fun _=>1) (by fun_prop)).div_const 2)).add ((sl i).lifts_mean h.rapid (RR 15).weight)
 --> a : (Slice.several i.succAbove ⋯).Lifts f (fun u => ∑ a, (∫ (y : Config 15), 1 * gradSqOf a u y) / 2 + ∫ (y : Config 15), (MM 15).potential y * u y ^ 2) (∑ a, (∫ (x : Config 16), 1 * gradSqOf (i.succAbove a) f x) / 2 + ∫ (x : Config (15 + 1)), (MM 15).potential ((sl i).get x) * f x ^ 2)
 have p (x:Config 16):(MM 15).potential ((sl i).get x)=(MM 16).potential x-vv (x i)-∑ j:Fin 15,1/‖x i-x (i.succAbove j)‖ := by
  change coulomb nuclei (fun j=>x (i.succAbove j))+_=coulomb nuclei x+_-_-_
  --> ⊢ (coulomb nuclei fun j => x (i.succAbove j)) + nuclearRepulsion nuclei = coulomb nuclei x + nuclearRepulsion nuclei - vv (x i) - ∑ j, 1 / ‖x i - x (i.succAbove j)‖
  simp only [cou,Fin.sum_univ_succAbove _ i,Finset.sum_add_distrib,norm_sub_rev _ (x i),sub_self,norm_zero];/-> ⊢ (∑ i_1, ∑ j, 1 / ‖x (i.succAbove i_1) - x (i.succAbove j)‖) / 2 + ∑ i_1, vv (x (i.succAbove i_1)) + nuclearRepulsion nuclei = (1 / 0 + ∑ i_1, 1 / ‖x i - x (i.succAbove i_1)‖ + (∑ x_1, 1 / ‖x i - x (i.succAbove x_1)‖ + ∑ i_1, ∑ j, 1 / ‖x (i.succAbove i_1) - x (i.succAbove j)‖)) / 2 + (vv (x i) + ∑ i_1, vv (x (i.succAbove i_1))) + nuclearRepulsion nuclei - vv (x i) - ∑ i_1, 1 / ‖x i - x (i.succAbove i_1)‖ -/ ring
 have w := (RR 16).weight
 --> w : Weight (MM 16).potential
 have e (x) := energy_eq (RR 15).weight ((sl i).test h x).trial
 --> e : ∀ (x : Config (15 + 1)), ((MM 15).energy fun y => f ((sl i).put x y)) = ∑ i_1, (∫ (x_1 : Config 15), gradSqOf i_1 (fun y => f ((sl i).put x y)) x_1) / (2 * (MM 15).mass i_1) + ∫ (x_1 : Fin 15 → Space), (MM 15).potential x_1 * f ((sl i).put x x_1) ^ 2
 have m (n j):(MM n).mass j=1 := rfl
 have I (j:Fin 15):Integrable fun x:Config 16=>1/‖x i-x (i.succAbove j)‖*f x^2 := by fun_prop
 simp only [Slice.Lifts,e,m,mul_one,one_mul] at a ⊢
 --> ⊢ Integrable (fun x => ∑ x_1, (∫ (x_2 : Config 15), gradSqOf x_1 (fun y => f ((sl i).put x y)) x_2) / 2 + ∫ (x_1 : Fin 15 → Space), (MM 15).potential x_1 * f ((sl i).put x x_1) ^ 2) (sl i).rest ∧ ∫ (x : Config (15 + 1)), ∑ x_1, (∫ (x_2 : Config 15), gradSqOf x_1 (fun y => f ((sl i).put x y)) x_2) / 2 + ∫ (x_1 : Fin 15 → Space), (MM 15).potential x_1 * f ((sl i).put x x_1) ^ 2 ∂(sl i).rest = … - …
 refine ⟨a.1,a.2.trans ?_⟩
 --> ⊢ ∑ x, (∫ (x_1 : Config 16), gradSqOf (i.succAbove x) f x_1) / 2 + ∫ (x : Config (15 + 1)), (MM 15).potential ((sl i).get x) * f x ^ 2 = …
 simp only [p,sub_mul,Finset.sum_mul,energy_eq w h.trial,m,Fin.sum_univ_succAbove _ i]
 --> ⊢ … + ∫ (x : Config (15 + 1)), (MM 16).potential x * f x ^ 2 - vv (x i) * f x ^ 2 - ∑ i_1, 1 / ‖x i - x (i.succAbove i_1)‖ * f x ^ 2 = ((∫ (x : Config 16), gradSqOf i f x) / (2 * 1) + ∑ i_1, (∫ (x : Config 16), gradSqOf (i.succAbove i_1) f x) / (2 * 1) + ∫ (x : Fin 16 → Space), (MM 16).potential x * f x ^ 2) - … - …
 rw [integral_sub (by fun_prop) (by fun_prop),integral_sub (by fun_prop) (by fun_prop),integral_finsetSum _ fun j _=>I j];/-> ⊢ … + (((∫ (a : Config (15 + 1)), (MM 16).potential a * f a ^ 2) - ∫ (a : Config (15 + 1)), vv (a i) * f a ^ 2) - ∑ i_1, ∫ (a : Config 16), 1 / ‖a i - a (i.succAbove i_1)‖ * f a ^ 2) = … -/ ring
lemma rem {f:Config 16 → ℝ} (h:Test f) (P:Pauli 8 f) (i:Fin 16) (hi:spin 8 i=1) :
 (∫ x,gradSqOf i f x)/2+(∫ x,vv (x i)*f x^2)≤(MM 16).energy f-(MM 15).groundEnergy*∫ x,f x^2 := by
 have k:∀ j:Fin 15,(i.succAbove j).val<8↔j.val<8 := by revert i;/-> ⊢ ∀ (i : Fin 16), spin 8 i = 1 → ∀ (j : Fin 15), ↑(i.succAbove j) < 8 ↔ ↑j < 8 -/ decide
 have a := (((sl i).lifts_sq h.rapid).const_mul (MM 15).groundEnergy).le (spl h i) fun x=>
  (RR 15).le_groundEnergy_iff.1 le_rfl _ ((sl i).test h x) (Slice.several_pauli _ P x (by intro a b;simp only [k];/-> x : Config (15 + 1);  a b : Fin 15  ⊢ (↑a < 8 ↔ ↑b < 8) → (↑a < 8 ↔ ↑b < 8) -/ exact id))
 --> a : (MM 15).groundEnergy * ∫ (x : Config (15 + 1)), f x ^ 2 ≤ (MM 16).energy f - ((∫ (x : Config 16), gradSqOf i f x) / 2 + ∫ (x : Config 16), vv (x i) * f x ^ 2) - ∑ j, ∫ (x : Config 16), 1 / ‖x i - x (i.succAbove j)‖ * f x ^ 2
 have :0≤∑ j:Fin 15,∫ x,1/‖x i-x (i.succAbove j)‖*f x^2 := by positivity
 linarith
lemma pdc {E} [NormedAddCommGroup E] [NormedSpace ℝ E] {f:E → ℝ} (h:Test f) (c:ℝ) (v x):pd v (fun y=>c*f y) x=c*pd v f x := by
 simp [pd,fderiv_const_mul (h.smooth.differentiable (by simp) x)]
lemma far (R d:ℝ) (hd:0<d): ∃ g:Space → ℝ,Test g ∧ (∃ y,g y≠0) ∧ (∀ y,‖y‖≤R → g y=0) ∧ ∫ y,gradSq g y≤d*∫ y,g y^2 := by
 obtain ⟨c,hc⟩ := exists_norm_eq Space (show (0:ℝ)≤3 by norm_num)
 --> c : Space;  hc : ‖c‖ = 3
 let b:ContDiffBump c := ⟨1,2,by norm_num,by norm_num⟩
 have b1:b c=1 := b.one_of_mem_closedBall (by simp [b])
 have t:Test b := ⟨b.contDiff,b.hasCompactSupport⟩
 have p:0<∫ y,b y^2 := integral_pos_of_integrable_nonneg_nonzero (x:=c) (b.continuous.pow 2) (by simpa [sq] using t.integrable_mul b.continuous) (fun _=>sq_nonneg _) (by simp [b1])
 obtain ⟨L,hL⟩ := exists_gt (max (max 1 R) ((∫ y,gradSq b y)/(d*∫ y,b y^2)))
 --> L : ℝ;  hL : max (max 1 R) ((∫ (y : Space), gradSq (↑b) y) / (d * ∫ (y : Space), ↑b y ^ 2)) < L
 simp only [max_lt_iff] at hL
 --> hL : (1 < L ∧ R < L) ∧ (∫ (y : Space), gradSq (↑b) y) / (d * ∫ (y : Space), ↑b y ^ 2) < L
 obtain ⟨⟨l,r⟩,k⟩ := hL
 --> k : (∫ (y : Space), gradSq (↑b) y) / (d * ∫ (y : Space), ↑b y ^ 2) < L;  l : 1 < L;  r : R < L
 have z:0<L := by linarith
 refine ⟨fun y=>b (L⁻¹•y),⟨t.smooth.comp (by fun_prop),t.compact.comp_smul (by positivity)⟩,⟨L•c,by simp [smul_smul,z.ne',b1]⟩,fun y hy=>b.zero_of_le_dist ?_,?_⟩
 --> y : Space;  hy : ‖y‖ ≤ R  ⊢ b.rOut ≤ dist (L⁻¹ • y) c
 · have :‖L⁻¹•y‖≤1 := by rw [norm_smul,norm_inv,Real.norm_of_nonneg z.le,inv_mul_le_iff₀ z];/-> ⊢ ‖y‖ ≤ L * 1 -/ linarith
   rw [dist_comm,dist_eq_norm];change 2≤(_:ℝ);/-> ⊢ 2 ≤ ‖c - L⁻¹ • y‖ -/ linarith [norm_sub_norm_le c (L⁻¹•y)]
 --> ⊢ ∫ (y : Space), gradSq (fun y => ↑b (L⁻¹ • y)) y ≤ d * ∫ (y : Space), (fun y => ↑b (L⁻¹ • y)) y ^ 2
 have e (y):gradSq (fun y=>b (L⁻¹•y)) y=L⁻¹^2*gradSq b (L⁻¹•y) := by
  simp [gradSq,pd,fderiv_comp_smul,mul_pow,Finset.mul_sum]
 simp only [e,integral_const_mul]
 --> ⊢ L⁻¹ ^ 2 * ∫ (a : Space), gradSq (↑b) (L⁻¹ • a) ≤ d * ∫ (y : Space), ↑b (L⁻¹ • y) ^ 2
 rw [Measure.integral_comp_inv_smul_of_nonneg volume (gradSq b) z.le,Measure.integral_comp_inv_smul_of_nonneg volume (fun y=>b y^2) z.le]
 --> ⊢ L⁻¹ ^ 2 * L ^ Module.finrank ℝ Space • ∫ (x : Space), gradSq (↑b) x ≤ d * L ^ Module.finrank ℝ Space • ∫ (x : Space), ↑b x ^ 2
 rw [div_lt_iff₀ (by positivity)] at k
 --> k : ∫ (y : Space), gradSq (↑b) y < L * (d * ∫ (y : Space), ↑b y ^ 2)
 simp only [smul_eq_mul];field_simp
 --> ⊢ ∫ (x : Space), gradSq (↑b) x ≤ L ^ 2 * d * ∫ (x : Space), ↑b x ^ 2
 nlinarith [mul_pos (mul_pos (mul_pos hd p) z) (sub_pos.2 l)]
attribute [local irreducible] spinPerm
lemma anti {f:Config 15 → ℝ} {g:Space → ℝ} {F:Config 16 → ℝ} (D:∀ x,F x=g (x 15)*f fun j=>x j.castSucc) (t:Test F) (P:Pauli 8 f)
 (R E:ℝ) (hf:∀ x,R<‖x‖ → f x=0) (hg:∀ y,‖y‖≤R+1 → g y=0) (H:(MM 16).energy F<E*∫ x,F x^2):(MM 16).groundEnergy<E := by
 have tp (s:Equiv.Perm (Fin 16)):Test fun x=>F (x∘s) := by
  refine ⟨t.smooth.comp (contDiff_pi.2 fun i=>contDiff_apply ℝ Space (s i)),?_⟩
  --> ⊢ HasCompactSupport fun x => F (x ∘ ⇑s)
  exact t.compact.comp_homeomorph (Homeomorph.piCongrLeft (Y:=fun _=>Space) s).symm
 have ta:Test (antisym 8 F) := by
  have q (n) (c:ℕ → ℝ) (u:ℕ → Config 16 → ℝ) (h:∀ p,Test (u p)):Test fun x=>∑ p∈Finset.range n,c p*u p x := by fun_prop
  unfold antisym
  --> ⊢ Test fun x => ∑ p ∈ Finset.range (Numerics.qm_perms 16 8), Numerics.qm_perm_sign 16 8 p * F (x ∘ ⇑(Equiv.symm (spinPerm 16 8 p)))
  exact q _ _ (fun p x=>F (x∘(spinPerm 16 8 p).symm)) fun p=>tp _
 apply (RR 16).groundEnergy_lt (ta.admits (pauli_antisym 8 F))
 --> ⊢ (MM 16).energy (antisym 8 F) < E * ∫ (x : Config 16), antisym 8 F x ^ 2
 rw [←form_self,form_antisym (RR 16).weight (fun _ _=>rfl) (fun _ _=>molecule_potential_comp ..) t.trial t.trial]
 --> ⊢ (↑(Numerics.qm_perms 16 8) * ∑ p ∈ Finset.range (Numerics.qm_perms 16 8), Numerics.qm_perm_sign 16 8 p * form (MM 16) F fun x => F (x ∘ ⇑(Equiv.symm (spinPerm 16 8 p)))) < …
 simp only [sq] at H ⊢
 --> H : (MM 16).energy F < E * ∫ (x : Config 16), F x * F x
 --> ⊢ … < E * ∫ (x : Config 16), antisym 8 F x * antisym 8 F x
 rw [integral_antisym t.memLp t.memLp,mul_left_comm]
 --> ⊢ … < ↑(Numerics.qm_perms 16 8) * (E * ∑ p ∈ Finset.range (Numerics.qm_perms 16 8), Numerics.qm_perm_sign 16 8 p * ∫ (x : Config 16), F x * F (x ∘ ⇑(Equiv.symm (spinPerm 16 8 p))))
 have n:0<Numerics.qm_perms 16 8 := by simp [Numerics.qm_perms,Numerics.qm_choices]
 generalize Numerics.qm_perms 16 8=K at *
 --> K : ℕ;  n : 0 < K  ⊢ (↑K * ∑ p ∈ Finset.range K, …) < ↑K * (E * ∑ p ∈ Finset.range K, …)
 apply mul_lt_mul_of_pos_left _ (by exact_mod_cast n)
 --> ⊢ (∑ p ∈ Finset.range K, …) < E * …
 rw [Finset.mul_sum]
 --> ⊢ … < ∑ i ∈ Finset.range K, E * (Numerics.qm_perm_sign 16 8 i * ∫ (x : Config 16), F x * F (x ∘ ⇑(Equiv.symm (spinPerm 16 8 i))))
 have fix (n):∀ p i,n≤ i → Numerics.qm_perm n 8 p i=i := by
  induction n with
  --> n : 0 < K  ⊢ ∀ (p i : ℕ), 0 ≤ i → Numerics.qm_perm 0 8 p i = i
  | zero => intros;rw [Numerics.qm_perm];/-> a✝ : 0 ≤ i✝  ⊢ (if 0 = 0 then i✝ else Numerics.qm_swap (0 - 1) (0 - 1 - p✝ % Numerics.qm_choices 0 8) (Numerics.qm_perm (0 - 1) 8 (p✝ / Numerics.qm_choices 0 8) i✝)) = i✝ -/ simp
  --> ih : ∀ (p i : ℕ), n ≤ i → Numerics.qm_perm n 8 p i = i
  --> ⊢ ∀ (p i : ℕ), n + 1 ≤ i → Numerics.qm_perm (n + 1) 8 p i = i
  | succ n ih => intro p i h;rw [Numerics.qm_perm];simp [ih _ i (by omega),Numerics.qm_swap];/-> p i : ℕ;  h : n + 1 ≤ i  ⊢ (if i = n then n - p % Numerics.qm_choices (n + 1) 8 else if i = n - p % Numerics.qm_choices (n + 1) 8 then n else i) = i -/ split_ifs <;> omega
 have st (p i):Numerics.qm_perm 16 8 p i=Numerics.qm_swap 15 (15-p%8) (Numerics.qm_perm 15 8 (p/8) i) := by
  rw [Numerics.qm_perm];/-> ⊢ (if 16 = 0 then i else Numerics.qm_swap (16 - 1) (16 - 1 - p % Numerics.qm_choices 16 8) (Numerics.qm_perm (16 - 1) 8 (p / Numerics.qm_choices 16 8) i)) = … -/ simp [Numerics.qm_choices]
 have la (p):(spinPerm 16 8 p 15).val=15-p%8 := by
  rw [spinPerm_val,st,fix 15 _ _ (by decide)];/-> ⊢ Numerics.qm_swap 15 (15 - p % 8) ↑15 = 15 - p % 8 -/ simp [Numerics.qm_swap]
 have good (p) (h:p%8=0):Numerics.qm_perm_sign 16 8 p*form (MM 16) F (fun x=>F (x∘(spinPerm 16 8 p).symm))<E*(Numerics.qm_perm_sign 16 8 p*∫ x,F x*F (x∘(spinPerm 16 8 p).symm)) := by
  have a:spinPerm 16 8 p 15=15 := Fin.ext (by rw [la,h];/-> ⊢ 15 - 0 = ↑15 -/ rfl)
  have b (j:Fin 15):spinPerm 16 8 p j.castSucc=(spinPerm 15 8 (p/8) j).castSucc := by
   ext;simp only [spinPerm_val,Fin.val_castSucc,st,h,Numerics.qm_swap];/-> ⊢ (if Numerics.qm_perm 15 8 (p / 8) ↑j = 15 then 15 - 0 else if Numerics.qm_perm 15 8 (p / 8) ↑j = 15 - 0 then 15 else Numerics.qm_perm 15 8 (p / 8) ↑j) = Numerics.qm_perm 15 8 (p / 8) ↑j -/ split_ifs <;> omega
  have s:Numerics.qm_perm_sign 16 8 p=Numerics.qm_perm_sign 15 8 (p/8) := by
   rw [Numerics.qm_perm_sign];/-> ⊢ (if 16 = 0 then 1 else (if p % Numerics.qm_choices 16 8 = 0 then 1 else -1) * Numerics.qm_perm_sign (16 - 1) 8 (p / Numerics.qm_choices 16 8)) = Numerics.qm_perm_sign 15 8 (p / 8) -/ simp [Numerics.qm_choices,h]
  have e (x:Config 16):F (x∘spinPerm 16 8 p)=Numerics.qm_perm_sign 16 8 p*F x := by
   have := pauli_spinPerm P (p/8) fun j=>x j.castSucc
   --> this : f ((fun j => x j.castSucc) ∘ ⇑(spinPerm 15 8 (p / 8))) = Numerics.qm_perm_sign 15 8 (p / 8) * f fun j => x j.castSucc
   simp only [D,Function.comp_def,a,b,s] at this ⊢;rw [this];/-> this : (f fun x_1 => x ((spinPerm 15 8 (p / 8)) x_1).castSucc) = …  ⊢ g (x 15) * (Numerics.qm_perm_sign 15 8 (p / 8) * f fun j => x j.castSucc) = Numerics.qm_perm_sign 15 8 (p / 8) * (g (x 15) * f fun j => x j.castSucc) -/ ring
  generalize Numerics.qm_perm_sign 16 8 p=c at e ⊢
  --> c : ℝ;  e : ∀ (x : Config 16), F (x ∘ ⇑(spinPerm 16 8 p)) = c * F x  ⊢ (c * …) < E * (c * …)
  have e' (x:Config 16):c*F (x∘(spinPerm 16 8 p).symm)=F x := by rw [←e];/-> ⊢ F ((x ∘ ⇑(Equiv.symm (spinPerm 16 8 p))) ∘ ⇑(spinPerm 16 8 p)) = F x -/ simp [Function.comp_def]
  have q (G) (u:Test G):c*form (MM 16) F G=form (MM 16) F fun x=>c*G x := by
   simp only [form,pdc u,←integral_const_mul,mul_add,Finset.mul_sum,←mul_div_assoc,mul_left_comm c]
  rw [q _ (tp _),←integral_const_mul c]
  --> ⊢ (form (MM 16) F fun x => c * …) < E * ∫ (a : Config 16), c * (F a * F (a ∘ ⇑(Equiv.symm (spinPerm 16 8 p))))
  simpa only [mul_left_comm c,e',form_self] using H
 refine Finset.sum_lt_sum (fun p _=>?_) ⟨0,Finset.mem_range.2 n,good 0 rfl⟩
 --> p : ℕ;  x✝ : p ∈ Finset.range K
 --> ⊢ (Numerics.qm_perm_sign 16 8 p * …) ≤ E * (Numerics.qm_perm_sign 16 8 p * ∫ (x : Config 16), F x * F (x ∘ ⇑(Equiv.symm (spinPerm 16 8 p))))
 by_cases h:p%8=0
 --> h : p % 8 = 0
 · exact (good p h).le
 --> h : ¬p % 8 = 0
 have ne:(spinPerm 16 8 p).symm.symm 15≠Fin.last 15 := by
  intro k;have k:=congrArg Fin.val k.symm;rw [Equiv.symm_symm] at k;have :15=15-p%8 := k.trans (la p);/-> k✝ : (Equiv.symm (spinPerm 16 8 p)).symm 15 = Fin.last 15;  k : ↑(Fin.last 15) = ↑((spinPerm 16 8 p) 15)  ⊢ False -/ omega
 generalize (spinPerm 16 8 p).symm=s at *
 --> s : Fin 16 ≃ Fin 16;  ne : s.symm 15 ≠ Fin.last 15
 --> ⊢ (Numerics.qm_perm_sign 16 8 p * form (MM 16) F fun x => F (x ∘ ⇑s)) ≤ E * (Numerics.qm_perm_sign 16 8 p * ∫ (x : Config 16), F x * F (x ∘ ⇑s))
 obtain ⟨j,hj⟩ := Fin.exists_castSucc_eq.2 ne
 --> j : Fin 15;  hj : j.castSucc = s.symm 15
 have z (x:Config 16):F=ᶠ[nhds x] (fun _=>0) ∨ (fun x=>F (x∘s))=ᶠ[nhds x] fun _=>0 := by
  have c:ContinuousAt (fun x:Config 16=>‖x 15‖) x := (continuous_apply (15:Fin 16)).norm.continuousAt
  by_cases k:‖x 15‖<R+1
  --> k : ‖x 15‖ < R + 1
  · left;filter_upwards [c.eventually (gt_mem_nhds k)] with y hy;/-> y : Config 16;  hy : ‖y 15‖ < R + 1  ⊢ F y = 0 -/ simp [D,hg _ hy.le]
  --> k : ¬‖x 15‖ < R + 1
  · right;filter_upwards [c.eventually (lt_mem_nhds (show R<‖x 15‖ by linarith))] with y hy
    --> y : Config 16;  hy : R < ‖y 15‖  ⊢ F (y ∘ ⇑s) = 0
    rw [D,hf,mul_zero];refine lt_of_lt_of_le ?_ (norm_le_pi_norm _ j);/-> ⊢ R < ‖(y ∘ ⇑s) j.castSucc‖ -/ simpa [hj] using hy
 --> z : ∀ (x : Config 16), (F =ᶠ[nhds x] fun x => 0) ∨ (fun x => F (x ∘ ⇑s)) =ᶠ[nhds x] fun x => 0
 rw [form,integral_eq_zero_of_ae,integral_eq_zero_of_ae]
 --> ⊢ Numerics.qm_perm_sign 16 8 p * 0 ≤ E * (Numerics.qm_perm_sign 16 8 p * 0)
 · simp
 --> ⊢ (fun x => F x * F (x ∘ ⇑s)) =ᵐ[volume] 0
 all_goals
  refine .of_forall fun x=>?_
  rcases z x with k|k <;> have k0:=k.eq_of_nhds <;> simp [pd,k.fderiv_eq,k0]
lemma low:(MM 16).groundEnergy≤(MM 15).groundEnergy := …  -- left out, as it's proved elsewhere
end
end

-- Module Main
section
open QM
lemma upp:(MM 15).groundEnergy-12.58425≤(MM 16).groundEnergy := by
 refine (RR 16).le_groundEnergy_iff.2 fun f t P=>?_
 --> f : (Fin 16 → Space) → ℝ;  t : Test f;  P : (MM 16).Allowed f
 --> ⊢ ((MM 15).groundEnergy - 12.58425) * ∫ (x : Fin 16 → Space), f x ^ 2 ≤ (MM 16).energy f
 have w (p):0≤ww p := by have:=zp p.1;unfold ww;/-> this : 1 < ZZ p.1  ⊢ 0 ≤ 3 * ZZ p.1 / 8 * if p.2 = true then ZZ p.1 - 1 else 1 -/ split_ifs <;> nlinarith
 have a:=filling_squares (t:=.univ) (w:=ww) (f:=ff) 1 (by norm_num) (show Pauli 8 f from P) t wvt (fun p _=>(roo _ _).1) (fun p _=>w p) _root_.one
 --> a : (↑(spinCount 16 8 1) * -8.553 - ∑ a, ww a * ∫ (y : Space), ff a y ^ 2) * ∫ (x : Config 16), f x ^ 2 ≤ ∑ i with spin 8 i = 1, ((∫ (x : Config 16), gradSqOf i f x) / 2 + ∫ (x : Config 16), vt (x i) * f x ^ 2)
 have e:vt=vv := by ext x;simp [vt,vv,va,nuclei,Fin.sum_univ_three,ZZ,CC,HH];/-> x : Space  ⊢ (1 - 5) / ‖x - !₂[0, 3.169, 0.577]‖ + -1 / ‖x - !₂[0, 5.398, 1.756]‖ + ((1 - 6) / ‖x - !₂[0, 0, -0.973]‖ + -1 / ‖x - !₂[0, 0, -3.266]‖) + ((1 - 5) / ‖x - !₂[0, -3.169, 0.577]‖ + -1 / ‖x - !₂[0, -5.398, 1.756]‖) = -‖x - !₂[0, -5.398, 1.756]‖⁻¹ + -‖x - !₂[0, 0, -3.266]‖⁻¹ + -‖x - !₂[0, 5.398, 1.756]‖⁻¹ + -(4 / ‖x - !₂[0, -3.169, 0.577]‖) + -(5 / ‖x - !₂[0, 0, -0.973]‖) + -(4 / ‖x - !₂[0, 3.169, 0.577]‖) -/ ring
 rw [e] at a
 --> a : … ≤ ∑ i with spin 8 i = 1, (… + ∫ (x : Config 16), vv (x i) * f x ^ 2)
 have b:=a.trans (Finset.sum_le_card_nsmul _ _ _ fun i h=>rem t P i (Finset.mem_filter.1 h).2)
 --> b : (↑(spinCount 16 8 1) * -8.553 - ∑ a, ww a * ∫ (y : Space), ff a y ^ 2) * ∫ (x : Config 16), f x ^ 2 ≤ {i | spin 8 i = 1}.card • ((MM 16).energy f - (MM 15).groundEnergy * ∫ (x : Config 16), f x ^ 2)
 rw [show (Finset.univ.filter fun i:Fin 16=>spin 8 i=1).card=8 by decide,show spinCount 16 8 1=8 from rfl,nsmul_eq_mul] at b
 --> b : (↑8 * -8.553 - …) * ∫ (x : Config 16), f x ^ 2 ≤ ↑8 * …
 have c:∑ p,ww p*∫ x,ff p x^2≤32.25 := by
  refine (Finset.sum_le_sum fun p _=>mul_le_of_le_one_right (w p) (roo _ _).2).trans ?_
  --> ⊢ ∑ i, ww i ≤ 32.25
  simp [Fintype.sum_prod_type,Fin.sum_univ_three,ww,ZZ];/-> ⊢ 3 * 5 / 8 * (5 - 1) + 3 * 5 / 8 + (3 * 6 / 8 * (6 - 1) + 3 * 6 / 8) + (3 * 5 / 8 * (5 - 1) + 3 * 5 / 8) ≤ 32.25 -/ norm_num
 push_cast at b
 --> b : (8 * -8.553 - …) * ∫ (x : Config 16), f x ^ 2 ≤ 8 * …
 linarith [mul_le_mul_of_nonneg_right c (show 0≤∫ x,f x^2 by positivity)]
theorem main : Facts → Claim (0) ∧ ¬Claim (12.5843) := fun _=>by
 --> ⊢ Claim 0 ∧ ¬Claim 12.5843
 have a:=low;have b:=upp
 --> a : (MM 16).groundEnergy ≤ (MM 15).groundEnergy
 --> b : (MM 15).groundEnergy - 12.58425 ≤ (MM 16).groundEnergy
 unfold Claim quantity;unfold MM at a b;/-> a : (molecule 16 8 nuclei).groundEnergy ≤ (molecule 15 8 nuclei).groundEnergy;  b : (molecule 15 8 nuclei).groundEnergy - 12.58425 ≤ (molecule 16 8 nuclei).groundEnergy  ⊢ 0 ≤ (molecule 15 8 nuclei).groundEnergy - (molecule 16 8 nuclei).groundEnergy ∧ ¬12.5843 ≤ (molecule 15 8 nuclei).groundEnergy - (molecule 16 8 nuclei).groundEnergy -/ constructor <;> linarith
end
```
